# Turning a tetrahedral cluster into its mirror image: bounds proved in Lean

## Problem

I want a rigorous lower bound on the barrier to turning a tetrahedral cluster of four atoms into its mirror image, the simplest rearrangement of a cluster. The atoms are classical, labelled points, and each pair at a distance r has the Morse energy (exp(ρ(1 − r)) − 1)², with ρ = 6, which has the same curvature at its minimum as the Lennard-Jones potential. The units are the depth and the length of a pair's bond, and a regular tetrahedron of side 1 has energy 0. The bound must hold for every continuous path from that tetrahedron to its mirror image: somewhere along it, the energy is at least the bound. The known value, from my own calculation of the transition state, is 0.975155487885.

## Result

The exact value is 0.975155487885474049872345659841811044980413471782436446838017348088517581760716… The proved lower and upper bounds agree to 1399999 decimal places. The bounds differ by 1.0e-1400000 of the upper one. The known value quoted above is only approximate.

## The claim in Lean 4

```lean
import Mathlib

abbrev Space := EuclideanSpace ℝ (Fin 3)

/-- The Morse potential's parameter ρ. The larger it is, the shorter the potential's range. -/
noncomputable def stiffness : ℝ := 6

/-- The Morse energy of four atoms at `x`, counted from the bottom of each pair's well. -/
noncomputable def energy (x : Fin 4 → Space) : ℝ :=
  ∑ i, ∑ j ∈ Finset.Iio i, (Real.exp (stiffness * (1 - ‖x i - x j‖)) - 1) ^ 2

/-- A regular tetrahedron of side `√8 * |a|`. Changing the sign of `a` changes its handedness. -/
noncomputable def tetrahedron (a : ℝ) : Fin 4 → Space :=
  ![!₂[a, a, a], !₂[a, -a, -a], !₂[-a, a, -a], !₂[-a, -a, a]]

/-- Every continuous path from the tetrahedron of side 1 to its mirror image reaches an energy of
at least `bound`. -/
def Claim (bound : ℝ) : Prop :=
  ∀ path : ℝ → Fin 4 → Space, Continuous path →
    path 0 = tetrahedron (1 / √8) → path 1 = tetrahedron (-1 / √8) →
    ∃ t ∈ Set.Icc (0 : ℝ) 1, bound ≤ energy (path t)
```

## Numerical facts

These assertions were checked in ball arithmetic. The proof assumes them, as the proposition `Facts` about exact real numbers, with their definitions in the namespace `Numerics`. A body of `...` stands for an array in the certificate.

```python
# Numerical facts for the inversion barrier of four Morse atoms. See solver/README.md.
bits = 256
rho = 6 / 1

# The pair energy V, and its slope with respect to the squared distance.
def Y(r: Real) -> Real:
    return exp(rho * (1 - r))
def V(r: Real) -> Real:
    return (Y(r) - 1) ** 2
def force(r: Real) -> Real:
    return rho * Y(r) * (1 - Y(r)) / r

# The parabola in the squared distance s that touches V at the distance c, with curvature k.
def parabola(c: Real, k: Real, s: Real) -> Real:
    return V(c) + force(c) * (s - c ** 2) + k * (s - c ** 2) ** 2
# An increasing function.
def tail(x: Real) -> Real:
    return 1 / 2 if x == 0 else (exp(x) - 1 - x) / x ** 2
# A lower bound on (V(r) - parabola(c, k, r^2)) / (r - c)^2 for l <= r <= u.
def excess(c: Real, k: Real, l: Real, u: Real) -> Real:
    return (4 * rho ** 2 * Y(c) ** 2 * tail(2 * (rho * (c - u))) - 2 * rho ** 2 * Y(c) * tail(rho * (c - l))
            - force(c) - max(k * (l + c) ** 2, k * (u + c) ** 2))
def knot(l: Real, u: Real, m: Nat) -> Real:
    return l + (u - l) * m / 256

# The trial transition state: a rhombus, with 4 side^2 = short^2 + long^2 exactly.
def glue(x: Real, s: Nat, y: Real) -> Real:
    return x * real(2) ** s + y
digitsP = glue(glue(glue(glue(glue(glue(glue(glue(glue(glue(real(420460021252740801847444…(684 characters)), 2271,
real(209591374241771677880762…(684 characters))), 4542,
glue(real(146876446051751957668277…(684 characters)), 2271,
real(328363629284454341320219…(683 characters)))), 9084,
glue(glue(real(148950802059722687431072…(684 characters)), 2271,
real(407341771976800726826142185985090892851428146215752996343671883726459917545468180638793070505534354886702490740770191045017990361841933810000700870222934028388826284940892027201248791783610191015948717112367855783382837945715251008697342522937535842722799364528091139364994345706239502009750983125037110522207385648629995719407290675381220654856840796907415363078157748276008421953629727996178929545780497859648025603344564434407567999322843130555176285312775006405051857536607267657877213302819918147350121452808903488356966679887065922251112464431763627344852974313556821313291379095718571522880197717282276707985377616480338927965689811808292836783172185921544588122109506204523869)), 4542,
glue(real(357212939466059149089632186385089427883992671544551416497418745655031716145533401092413929734809720366508195118925287426707210711290556895546260534986745367008229247223206944707208124749575080173913335833178467608321341540382441906171370340615959879155552240815817529388596208566237608291201971948599146048355286594444096855799295929094038539817225155712802463948153673405711476301666101503880277623913003675875204181271561148683703373746253375982257990888226941847522314248044853474393217083952314247423560945103185502605822899139274087051568611101742349899559708576466932420498870473320387068973875179193348328260360983389909032772460600604760443417316813696513840714647119973109655), 2271,
real(184541147430087040505378…(684 characters))))), 18167,
glue(glue(glue(real(591492150624679355030335…(683 characters)), 2271,
# Left out here: 6 repetitive lines.

real(133968679557532656859867…(684 characters)))))), 36334,
glue(glue(glue(glue(real(479071911966980695526799…(683 characters)), 2271,
# Left out here: 14 repetitive lines.

real(844973557977301854611106…(683 characters))))))), 72669,
glue(glue(glue(glue(glue(real(136703928821331566458749…(684 characters)), 2271,
# Left out here: 30 repetitive lines.

real(188891684201319633066818…(684 characters)))))))), 145337,
glue(glue(glue(glue(glue(glue(real(125017495068539492865782…(684 characters)), 2271,
# Left out here: 62 repetitive lines.

real(872811630009226405205585…(683 characters))))))))), 290674,
glue(glue(glue(glue(glue(glue(glue(real(120517567531350638439665…(684 characters)), 2271,
# Left out here: 126 repetitive lines.

real(209764740440519930856017…(683 characters)))))))))), 581349,
glue(glue(glue(glue(glue(glue(glue(glue(real(863937165790716572670793…(683 characters)), 2271,
# Left out here: 254 repetitive lines.

real(915467561460891591610866…(683 characters))))))))))), 1162697,
glue(glue(glue(glue(glue(glue(glue(glue(glue(real(313512609529903344510461…(684 characters)), 2271,
# Left out here: 510 repetitive lines.

real(552284315101379748205485…(683 characters))))))))))))
digitsQ = glue(glue(glue(glue(glue(glue(glue(glue(glue(glue(real(112975402219170437922613…(684 characters)), 2271,
# Left out here: 1023 repetitive lines.

seedBits = 2325395
seedP = digitsP / real(2) ** seedBits
seedQ = digitsQ / real(2) ** seedBits
side = seedP * seedP + seedQ * seedQ
short = 4 * (seedP * seedQ)
long = 2 * (seedP * seedP - seedQ * seedQ)
trial = 4 * V(side) + V(short) + V(long)
def residual(r: Real) -> Real:
    return Y(side) * (1 - Y(side)) * r + Y(r) * (1 - Y(r)) * side
penalty = real(37)
slack = real(0)
bound = trial - slack - penalty * (residual(short) ** 2 + residual(long) ** 2)
assert 0 < rho and 0 < side and 0 < short and 0 < long and 0 < penalty and 0 <= slack

# Below the trial energy, only the longest distance can exceed this.
def reach() -> Real: ...
assert 1 <= reach() and trial <= 2 * V(reach())

# Boxes. The second index is 0 for the four sides, 1 for the short diagonal and 2 for the long one.
def boxes() -> Nat: ...
def central() -> Nat: ...
def lo(l: Nat, k: Nat) -> Real: ...
def hi(l: Nat, k: Nat) -> Real: ...
def touch(l: Nat, k: Nat) -> Real: ...
def curve(l: Nat, k: Nat) -> Real: ...
def weight(l: Nat, k: Nat) -> Real: ...
def shift(l: Nat) -> Real: ...
def tilt(l: Nat) -> Real: ...
def centre(l: Nat, k: Nat) -> Real:
    return (side if k == 0 else short if k == 1 else long) if l < central() else touch(l, k)

# The boxes cover a grid that holds every possible pair of diagonals.
def strips() -> Nat: ...
def edge(i: Nat) -> Real: ...
def owner(i: Nat, j: Nat) -> Nat: ...
assert edge(0) <= 0 and 2 * reach() <= edge(strips() + 1)
assert all(edge(j + 1) < edge(i) or (owner(i, j) < boxes()
           and lo(owner(i, j), 0) <= 0 and min(reach(), edge(j + 1)) <= hi(owner(i, j), 0)
           and lo(owner(i, j), 1) <= edge(i) and edge(i + 1) <= hi(owner(i, j), 1)
           and lo(owner(i, j), 2) <= edge(j) and edge(j + 1) <= hi(owner(i, j), 2))
           for i in range(strips() + 1) for j in range(strips() + 1))

# In each box, the three parabolas lie below V.
assert all(0 <= lo(l, k) and lo(l, k) <= hi(l, k) and 0 < centre(l, k) and 0 <= weight(l, k)
           and all(0 <= excess(centre(l, k), curve(l, k), knot(lo(l, k), hi(l, k), m), knot(lo(l, k), hi(l, k), m + 1))
                   for m in range(256))
           for l in range(boxes()) for k in range(3))

# In each box, the planarity inequality replaces the four sides by those of a rhombus.
assert all(0 <= curve(l, 0) and shift(l) <= lo(l, 1) ** 2 + tilt(l) and shift(l) <= lo(l, 2) ** 2 - tilt(l)
           and 0 <= force(centre(l, 0))
               + curve(l, 0) * (shift(l) + (lo(l, 1) ** 2 + lo(l, 2) ** 2) / 2 - 2 * centre(l, 0) ** 2)
           for l in range(boxes()))

# What remains is a quadratic in the squared diagonals P and Q.
def model(l: Nat, P: Real, Q: Real) -> Real:
    return (4 * parabola(centre(l, 0), curve(l, 0), (P + Q) / 4) - curve(l, 0) * tilt(l) ** 2
            + parabola(centre(l, 1), curve(l, 1), P) + parabola(centre(l, 2), curve(l, 2), Q))
def relaxed(l: Nat, P: Real, Q: Real) -> Real:
    return (model(l, P, Q) - (trial - slack) - weight(l, 1) * ((P - lo(l, 1) ** 2) * (hi(l, 1) ** 2 - P))
            - weight(l, 2) * ((Q - lo(l, 2) ** 2) * (hi(l, 2) ** 2 - Q)))
def sample(l: Nat, i: Nat, j: Nat) -> Real:
    return relaxed(l, (i % 2 + j % 2) / 2, (i // 2 + j // 2) / 2)
def soft(r: Real) -> Real:
    return (rho / (side * r)) ** 2 / (4 * penalty)
assert all((tilt(l) == 0 and psd(2, lambda i, j: curve(l, 0) / 4
                                  + (curve(l, i + 1) - soft(centre(l, i + 1)) if i == j else 0)))
           if l < central() else
           psd(3, lambda i, j: 2 * sample(l, i, j) - (sample(l, i, i) + sample(l, j, j)) / 2)
           for l in range(boxes()))
```

The certificate's arrays, by value or by size: lo: 43 × 3; hi: 43 × 3; touch: 43 × 3; curve: 43 × 3; weight: 43 × 3; shift: 43; tilt: 43; edge: 20; owner: 19 × 19; strips = 18; boxes = 43; central = 1; reach = 1.1997024994893404.

## Proof

Comments that start with `-->` or `/->` are Lean's own output: what is new in the first goal and its hypotheses before the next tactic, apart from very long entries. In them, … is a subterm that hasn't changed since that goal or hypothesis was last shown.

```lean
open Real Numerics
noncomputable section

/-! ## The pair energy -/

lemma stiffness_eq : stiffness = rho := by norm_num [stiffness, rho]

lemma energy_eq (x : Fin 4 → Space) : energy x =
    V (dist (x 0) (x 1)) + V (dist (x 2) (x 3)) + V (dist (x 0) (x 2)) + V (dist (x 0) (x 3))
      + V (dist (x 1) (x 2)) + V (dist (x 1) (x 3)) := by
  simp [energy, ← Finset.filter_gt_eq_Iio, Finset.sum_filter, Fin.sum_univ_four, V, Y,
    stiffness_eq, dist_eq_norm']
  ring

lemma V_right (h : 0 < rho) {r s} (a : 1 ≤ r) (b : r ≤ s) : V r ≤ V s := by
  have : Y s ≤ Y r := exp_le_exp.2 (by nlinarith)
  have : Y r ≤ 1 := exp_le_one_iff.2 (by nlinarith)
  unfold V; /-> ⊢ (Y r - 1) ^ 2 ≤ (Y s - 1) ^ 2 -/ nlinarith

lemma V_left (h : 0 < rho) {r s} (a : r ≤ 1) (b : s ≤ r) : V r ≤ V s := by
  have : Y r ≤ Y s := exp_le_exp.2 (by nlinarith)
  have : 1 ≤ Y r := one_le_exp (by nlinarith)
  unfold V; nlinarith

lemma tail_eq (x) : tail x = ∫ t in (0 : ℝ)..1, (1 - t) * exp (x * t) := by
  unfold tail
  --> ⊢ (if x = 0 then 1 / 2 else (rexp x - 1 - x) / x ^ 2) = ∫ (t : ℝ) in 0..1, (1 - t) * rexp (x * t)
  split_ifs with h
  --> h : x = 0  ⊢ 1 / 2 = ∫ (t : ℝ) in 0..1, (1 - t) * rexp (x * t)
  · simp [h, intervalIntegral.integral_comp_sub_left fun x => x]
  --> h : ¬x = 0  ⊢ (rexp x - 1 - x) / x ^ 2 = ∫ (t : ℝ) in 0..1, (1 - t) * rexp (x * t)
  rw [intervalIntegral.integral_deriv_eq_sub' (fun t => (x * (1 - t) + 1) * exp (x * t) / x ^ 2)]
  --> ⊢ (rexp x - 1 - x) / x ^ 2 = (x * (1 - 1) + 1) * rexp (x * 1) / x ^ 2 - (x * (1 - 0) + 1) * rexp (x * 0) / x ^ 2
  · simp; /-> ⊢ (rexp x - 1 - x) / x ^ 2 = rexp x / x ^ 2 - (x + 1) / x ^ 2 -/ ring
  --> ⊢ (deriv fun t => (x * (1 - t) + 1) * rexp (x * t) / x ^ 2) = fun t => (1 - t) * rexp (x * t)
  · ext t; simp (disch := fun_prop); field_simp; /-> t : ℝ  ⊢ -1 + (x * (1 - t) + 1) = x * (1 - t) -/ ring
  --> ⊢ ∀ x_1 ∈ Set.uIcc 0 1, DifferentiableAt ℝ (fun t => (x * (1 - t) + 1) * rexp (x * t) / x ^ 2) x_1
  · intros; /-> a✝ : x✝ ∈ Set.uIcc 0 1  ⊢ DifferentiableAt ℝ (fun t => (x * (1 - t) + 1) * rexp (x * t) / x ^ 2) x✝ -/ fun_prop
  --> ⊢ ContinuousOn (fun t => (1 - t) * rexp (x * t)) (Set.uIcc 0 1)
  · fun_prop

lemma tail_mono : Monotone tail := fun x y h => by
  --> ⊢ tail x ≤ tail y
  rw [tail_eq, tail_eq]
  --> ⊢ ∫ (t : ℝ) in 0..1, (1 - t) * rexp (x * t) ≤ ∫ (t : ℝ) in 0..1, (1 - t) * rexp (y * t)
  refine intervalIntegral.integral_mono_on zero_le_one (Continuous.intervalIntegrable (by fun_prop) _ _)
    (Continuous.intervalIntegrable (by fun_prop) _ _) fun t ⟨a, b⟩ => ?_
  --> t : ℝ;  x✝ : t ∈ Set.Icc 0 1;  a : 0 ≤ t;  b : t ≤ 1
  --> ⊢ (1 - t) * rexp (x * t) ≤ (1 - t) * rexp (y * t)
  gcongr

lemma cover (f : ℕ → ℝ) {x} (a : f 0 ≤ x) :
    ∀ n, x ≤ f (n + 1) → ∃ i < n + 1, f i ≤ x ∧ x ≤ f (i + 1)
  | 0, b => ⟨0, one_pos, a, b⟩
  | n + 1, b => by
    rcases le_total x (f (n + 1)) with h | h
    · obtain ⟨i, p, q⟩ := cover f a n h
      exact ⟨i, by omega, q⟩
    · exact ⟨n + 1, by omega, h, b⟩

/-- The checked cells put a tangent parabola below the pair energy. -/
lemma parabola_le (h : 0 < rho) {c k l u w r : ℝ}
    (H : 0 ≤ l ∧ l ≤ u ∧ 0 < c ∧ 0 ≤ w ∧ ∀ m < 256, 0 ≤ excess c k (knot l u m) (knot l u (m + 1)))
    (a : l ≤ r) (b : r ≤ u) : parabola c k (r ^ 2) ≤ V r := by
  obtain ⟨l0, lu, c0, -, H⟩ := H
  --> l0 : 0 ≤ l;  lu : l ≤ u;  c0 : 0 < c;  H : ∀ m < 256, 0 ≤ excess c k (knot l u m) (knot l u (m + 1))
  obtain ⟨m, hm, a, b⟩ := cover (knot l u) (x := r) (by simpa [knot]) 255 (by simpa [knot])
  --> m : ℕ;  hm : m < 255 + 1;  a : knot l u m ≤ r;  b : r ≤ knot l u (m + 1)
  have k0 : 0 ≤ knot l u m := by have := sub_nonneg.2 lu; unfold knot; /-> this : 0 ≤ u - l  ⊢ 0 ≤ l + (u - l) * ↑m / 256 -/ positivity
  have y0 : 0 < Y c := exp_pos _
  have e : 0 ≤ excess c k r r := (H m hm).trans (by
    --> ⊢ excess c k (knot l u m) (knot l u (m + 1)) ≤ excess c k r r
    unfold excess
    --> ⊢ 4 * rho ^ 2 * Y c ^ 2 * tail (2 * (rho * (c - knot l u (m + 1)))) - 2 * rho ^ 2 * Y c * tail (rho * (c - knot l u m)) - force c - max (k * (knot l u m + c) ^ 2) (k * (knot l u (m + 1) + c) ^ 2) ≤ 4 * rho ^ 2 * Y c ^ 2 * tail (2 * (rho * (c - r))) - 2 * rho ^ 2 * Y c * tail (rho * (c - r)) - force c - max (k * (r + c) ^ 2) (k * (r + c) ^ 2)
    gcongr _ * ?_ - _ * ?_ - _ - ?_
    --> ⊢ tail (2 * (rho * (c - knot l u (m + 1)))) ≤ tail (2 * (rho * (c - r)))
    · exact tail_mono (by gcongr)
    --> ⊢ tail (rho * (c - r)) ≤ tail (rho * (c - knot l u m))
    · exact tail_mono (by gcongr)
    --> ⊢ max (k * (r + c) ^ 2) (k * (r + c) ^ 2) ≤ max (k * (knot l u m + c) ^ 2) (k * (knot l u (m + 1) + c) ^ 2)
    rw [max_self]
    --> ⊢ k * (r + c) ^ 2 ≤ max (k * (knot l u m + c) ^ 2) (k * (knot l u (m + 1) + c) ^ 2)
    rcases le_total k 0 with s | s
    --> s : k ≤ 0
    · exact le_max_of_le_left (mul_le_mul_of_nonpos_left (by gcongr) s)
    --> s : 0 ≤ k
    · exact le_max_of_le_right (by have := k0.trans a; /-> this : 0 ≤ r  ⊢ k * (r + c) ^ 2 ≤ k * (knot l u (m + 1) + c) ^ 2 -/ gcongr))
  rcases eq_or_ne c r with rfl | n
  --> a✝ : l ≤ c;  b✝ : c ≤ u;  a : knot l u m ≤ c;  b : c ≤ knot l u (m + 1);  e : 0 ≤ excess c k c c
  --> ⊢ parabola c k (c ^ 2) ≤ V c
  · simp [parabola]
  --> n : c ≠ r
  have n := sub_ne_zero.2 n
  --> n : c - r ≠ 0
  have y : Y r = Y c * exp (rho * (c - r)) := by rw [Y, Y, ← exp_add]; /-> ⊢ rexp (rho * (1 - r)) = rexp (rho * (1 - c) + rho * (c - r)) -/ ring_nf
  have : V r - parabola c k (r ^ 2) = (c - r) ^ 2 * excess c k r r := by
    simp [V, parabola, excess, tail, force, y, n, h.ne', two_mul (rho * (c - r)), exp_add]
    field_simp
    --> ⊢ (c * (Y c * rexp (rho * (c - r)) - 1) ^ 2 - (c * (Y c - 1) ^ 2 + Y c * rho * (1 - Y c) * (r ^ 2 - c ^ 2) + c * (r ^ 2 - c ^ 2) ^ 2 * k)) * (1 + 1) ^ 2 = Y c * (c * (Y c * 4 * (rexp (rho * (c - r)) ^ 2 - 1 - rho * (c - r) * (1 + 1)) - (1 + 1) ^ 2 * 2 * (rexp (rho * (c - r)) - 1 - rho * (c - r))) - rho * (c - r) ^ 2 * (1 - Y c) * (1 + 1) ^ 2) - c * (c - r) ^ 2 * k * (1 + 1) ^ 2 * (r + c) ^ 2
    ring
  linarith [mul_nonneg (sq_nonneg (c - r)) e]

/-! ## Flat clusters -/

/-- The planarity inequality, for a singular Gram matrix `[[P, c, b], [c, Q, a], [b, a, M]]`. -/
lemma singular {P Q M a b c z t : ℝ} (m : 0 ≤ M)
    (h : M * (P * Q - c ^ 2) = P * a ^ 2 + Q * b ^ 2 - 2 * a * b * c) (p : z ≤ P + t) (q : z ≤ Q - t) :
    z * M ≤ M ^ 2 / 4 + a ^ 2 + b ^ 2 + c ^ 2 + t ^ 2 := by
  by_contra! n
  --> n : M ^ 2 / 4 + a ^ 2 + b ^ 2 + c ^ 2 + t ^ 2 < z * M  ⊢ False
  have y0 : 0 < M * P - b ^ 2 := by nlinarith [sq_nonneg (M / 2 - t), sq_nonneg a, sq_nonneg c]
  rw [← sub_nonneg] at p q
  --> p : 0 ≤ P + t - z;  q : 0 ≤ Q - t - z
  rw [← sub_pos] at n
  --> n : 0 < z * M - (M ^ 2 / 4 + a ^ 2 + b ^ 2 + c ^ 2 + t ^ 2)
  obtain ⟨x, hx⟩ : ∃ x, x = a * b - M * c := ⟨_, rfl⟩
  generalize hy : M * P - b ^ 2 = y at y0
  --> y : ℝ;  hy : M * P - b ^ 2 = y;  y0 : 0 < y
  have : 0 < (x ^ 2 + y ^ 2) * (z * M - (M ^ 2 / 4 + a ^ 2 + b ^ 2 + c ^ 2 + t ^ 2)) + (b * y - a * x) ^ 2
      + ((M / 2 - t) * x + c * y) ^ 2 + (c * x + (M / 2 + t) * y) ^ 2
      + M * ((P + t - z) * x ^ 2 + (Q - t - z) * y ^ 2) := by positivity
  apply this.ne'
  --> ⊢ (x ^ 2 + y ^ 2) * (z * M - (M ^ 2 / 4 + a ^ 2 + b ^ 2 + c ^ 2 + t ^ 2)) + (b * y - a * x) ^ 2 + ((M / 2 - t) * x + c * y) ^ 2 + (c * x + (M / 2 + t) * y) ^ 2 + M * ((P + t - z) * x ^ 2 + (Q - t - z) * y ^ 2) = 0
  subst hx hy
  --> y0 : 0 < M * P - b ^ 2
  --> this : 0 < ((a * b - M * c) ^ 2 + (M * P - b ^ 2) ^ 2) * … + (b * (M * P - b ^ 2) - a * (a * b - M * c)) ^ 2 + ((M / 2 - t) * (a * b - M * c) + c * (M * P - b ^ 2)) ^ 2 + (c * (a * b - M * c) + (M / 2 + t) * (M * P - b ^ 2)) ^ 2 + M * ((P + t - z) * (a * b - M * c) ^ 2 + (Q - t - z) * (M * P - b ^ 2) ^ 2)
  --> ⊢ ((a * b - M * c) ^ 2 + (M * P - b ^ 2) ^ 2) * … + (b * (M * P - b ^ 2) - a * (a * b - M * c)) ^ 2 + ((M / 2 - t) * (a * b - M * c) + c * (M * P - b ^ 2)) ^ 2 + (c * (a * b - M * c) + (M / 2 + t) * (M * P - b ^ 2)) ^ 2 + M * ((P + t - z) * (a * b - M * c) ^ 2 + (Q - t - z) * (M * P - b ^ 2) ^ 2) = 0
  linear_combination M * (M * P - b ^ 2) * h

/-- What is used about a flat quadrilateral with squared diagonals `P Q` and squared sides `a b c d`. -/
def Flat (P Q a b c d : ℝ) : Prop := P + Q ≤ a + b + c + d ∧ ∀ z t, z ≤ P + t → z ≤ Q - t →
  z * (a + b + c + d - P - Q) ≤ (a - (P + Q) / 4) ^ 2 + (b - (P + Q) / 4) ^ 2 + (c - (P + Q) / 4) ^ 2
    + (d - (P + Q) / 4) ^ 2 + t ^ 2

def vol (A B C D : Space) : ℝ :=
  (B 0 - A 0) * ((C 1 - A 1) * (D 2 - A 2) - (C 2 - A 2) * (D 1 - A 1))
  + (B 1 - A 1) * ((C 2 - A 2) * (D 0 - A 0) - (C 0 - A 0) * (D 2 - A 2))
  + (B 2 - A 2) * ((C 0 - A 0) * (D 1 - A 1) - (C 1 - A 1) * (D 0 - A 0))

lemma dist_sq (A B : Space) : dist A B ^ 2 = (A 0 - B 0) ^ 2 + (A 1 - B 1) ^ 2 + (A 2 - B 2) ^ 2 := by
  simp [EuclideanSpace.dist_sq_eq, Fin.sum_univ_three, dist_eq]

lemma flat {A B C D : Space} (h : vol A B C D = 0) :
    Flat (dist A B ^ 2) (dist C D ^ 2) (dist A C ^ 2) (dist A D ^ 2) (dist B C ^ 2) (dist B D ^ 2) := by
  have m : 0 ≤ dist A C ^ 2 + dist A D ^ 2 + dist B C ^ 2 + dist B D ^ 2 - dist A B ^ 2 - dist C D ^ 2 := by
    have s i := sq_nonneg (A i + B i - C i - D i)
    --> s : ∀ (i : Fin 3), 0 ≤ (A.ofLp i + B.ofLp i - C.ofLp i - D.ofLp i) ^ 2
    simp only [dist_sq]
    linarith [s 0, s 1, s 2]
  refine ⟨by linarith, fun z t p q => ?_⟩
  --> z t : ℝ;  p : z ≤ dist A B ^ 2 + t;  q : z ≤ dist C D ^ 2 - t
  --> ⊢ z * (dist A C ^ 2 + dist A D ^ 2 + dist B C ^ 2 + dist B D ^ 2 - dist A B ^ 2 - dist C D ^ 2) ≤ (dist A C ^ 2 - (dist A B ^ 2 + dist C D ^ 2) / 4) ^ 2 + (dist A D ^ 2 - (dist A B ^ 2 + dist C D ^ 2) / 4) ^ 2 + (dist B C ^ 2 - (dist A B ^ 2 + dist C D ^ 2) / 4) ^ 2 + (dist B D ^ 2 - (dist A B ^ 2 + dist C D ^ 2) / 4) ^ 2 + t ^ 2
  have := singular m (a := (dist A D ^ 2 + dist B D ^ 2 - dist A C ^ 2 - dist B C ^ 2) / 2)
    (b := (dist A C ^ 2 + dist A D ^ 2 - dist B C ^ 2 - dist B D ^ 2) / 2)
    (c := (dist A D ^ 2 + dist B C ^ 2 - dist A C ^ 2 - dist B D ^ 2) / 2) (by
      linear_combination (norm := (simp only [dist_sq, vol]; ring)) 4 * vol A B C D * h) p q
  --> this : z * (dist A C ^ 2 + dist A D ^ 2 + dist B C ^ 2 + dist B D ^ 2 - dist A B ^ 2 - dist C D ^ 2) ≤ (dist A C ^ 2 + dist A D ^ 2 + dist B C ^ 2 + dist B D ^ 2 - dist A B ^ 2 - dist C D ^ 2) ^ 2 / 4 + ((dist A D ^ 2 + dist B D ^ 2 - dist A C ^ 2 - dist B C ^ 2) / 2) ^ 2 + ((dist A C ^ 2 + dist A D ^ 2 - dist B C ^ 2 - dist B D ^ 2) / 2) ^ 2 + ((dist A D ^ 2 + dist B C ^ 2 - dist A C ^ 2 - dist B D ^ 2) / 2) ^ 2 + t ^ 2
  linarith

/-! ## The boxes -/

lemma model_ge (F : Facts) {l} (hl : l < boxes) {P Q} (p : lo l 1 ^ 2 ≤ P) (p' : P ≤ hi l 1 ^ 2)
    (q : lo l 2 ^ 2 ≤ Q) (q' : Q ≤ hi l 2 ^ 2) : bound ≤ model l P Q := by
  obtain ⟨⟨r0, a0, b0, c0, n0, s0⟩, -, -, -, K, -, G, -⟩ := F
  --> r0 : 0 < rho;  a0 : 0 < side;  b0 : 0 < short;  c0 : 0 < long;  n0 : 0 < penalty;  s0 : 0 ≤ slack
  --> K : ∀ l < boxes, ∀ k < 3, 0 ≤ lo l k ∧ lo l k ≤ hi l k ∧ 0 < centre l k ∧ 0 ≤ weight l k ∧ ∀ m < 256, 0 ≤ excess (centre l k) (curve l k) (knot (lo l k) (hi l k) m) (knot (lo l k) (hi l k) (m + 1))
  --> G : ∀ l < boxes, if l < central then tilt l = 0 ∧ psd 2 fun i j => curve l 0 / 4 + if i = j then curve l (i + 1) - soft (centre l (i + 1)) else 0 else psd 3 fun i j => 2 * sample l i j - (sample l i i + sample l j j) / 2
  have G := G l hl
  --> G : if l < central then tilt l = 0 ∧ psd 2 fun i j => curve l 0 / 4 + if i = j then curve l (i + 1) - soft (centre l (i + 1)) else 0 else psd 3 fun i j => 2 * sample l i j - (sample l i i + sample l j j) / 2
  split_ifs at G with c
  --> c : l < central
  --> G : tilt l = 0 ∧ psd 2 fun i j => curve l 0 / 4 + if i = j then curve l (i + 1) - soft (centre l (i + 1)) else 0
  · have e r d (h : 0 < r) : 0 ≤ (force side + force r) * d + soft r * d ^ 2 + penalty * Numerics.residual r ^ 2 := by
      have : 0 ≤ (rho / (side * r) * d + 2 * penalty * Numerics.residual r) ^ 2 / (4 * penalty) := by positivity
      refine this.trans_eq ?_
      --> ⊢ (rho / (side * r) * d + 2 * penalty * Numerics.residual r) ^ 2 / (4 * penalty) = …
      unfold force soft Numerics.residual
      --> ⊢ (rho / (side * r) * d + 2 * penalty * (Y side * (1 - Y side) * r + Y r * (1 - Y r) * side)) ^ 2 / (4 * penalty) = (rho * Y side * (1 - Y side) / side + rho * Y r * (1 - Y r) / r) * d + (rho / (side * r)) ^ 2 / (4 * penalty) * d ^ 2 + penalty * (Y side * (1 - Y side) * r + Y r * (1 - Y r) * side) ^ 2
      field_simp
      --> ⊢ (rho * d + side * r * 2 * penalty * (r * Y side * (1 - Y side) + side * Y r * (1 - Y r))) ^ 2 = rho * d * (side * r * penalty * (r * Y side * (1 - Y side) + side * Y r * (1 - Y r)) * 4 + rho * d) + side ^ 2 * r ^ 2 * penalty ^ 2 * (r * Y side * (1 - Y side) + side * Y r * (1 - Y r)) ^ 2 * 4
      ring
    have g := G.2 fun i => if i = 0 then P - short ^ 2 else Q - long ^ 2
    --> g : 0 ≤ ∑ i ∈ Finset.range 2, ∑ j ∈ Finset.range 2, (if i = 0 then P - short ^ 2 else Q - long ^ 2) * (fun i j => curve l 0 / 4 + if i = j then curve l (i + 1) - soft (centre l (i + 1)) else 0) i j * if j = 0 then P - short ^ 2 else Q - long ^ 2
    have y : side ^ 2 = (short ^ 2 + long ^ 2) / 4 := by unfold side short long; /-> ⊢ (seedP * seedP + seedQ * seedQ) ^ 2 = ((4 * (seedP * seedQ)) ^ 2 + (2 * (seedP * seedP - seedQ * seedQ)) ^ 2) / 4 -/ ring
    simp [Finset.sum_range_succ, centre, c] at g
    --> g : 0 ≤ (P - short ^ 2) * (curve l 0 / 4 + (curve l 1 - soft short)) * (P - short ^ 2) + (P - short ^ 2) * (curve l 0 / 4) * (Q - long ^ 2) + ((Q - long ^ 2) * (curve l 0 / 4) * (P - short ^ 2) + (Q - long ^ 2) * (curve l 0 / 4 + (curve l 2 - soft long)) * (Q - long ^ 2))
    simp only [model, parabola, centre, c, G.1, bound, trial, y, if_true, if_false, OfNat.ofNat_ne_zero,
      one_ne_zero, OfNat.ofNat_ne_one]
    --> ⊢ 4 * V side + V short + V long - slack - penalty * (Numerics.residual short ^ 2 + Numerics.residual long ^ 2) ≤ 4 * (V side + force side * ((P + Q) / 4 - (short ^ 2 + long ^ 2) / 4) + curve l 0 * ((P + Q) / 4 - (short ^ 2 + long ^ 2) / 4) ^ 2) - curve l 0 * 0 ^ 2 + (V short + force short * (P - short ^ 2) + curve l 1 * (P - short ^ 2) ^ 2) + (V long + force long * (Q - long ^ 2) + curve l 2 * (Q - long ^ 2) ^ 2)
    linarith [e short (P - short ^ 2) b0, e long (Q - long ^ 2) c0]
  --> c : ¬l < central;  G : psd 3 fun i j => 2 * sample l i j - (sample l i i + sample l j j) / 2
  · have g : 0 ≤ relaxed l P Q := (G fun i => if i = 0 then 1 - P - Q else if i = 1 then P else Q).trans_eq (by
      --> ⊢ (∑ i ∈ Finset.range 3, ∑ j ∈ Finset.range 3, (if i = 0 then 1 - P - Q else if i = 1 then P else Q) * (fun i j => 2 * sample l i j - (sample l i i + sample l j j) / 2) i j * if j = 0 then 1 - P - Q else if j = 1 then P else Q) = relaxed l P Q
      norm_num [Finset.sum_range_succ, sample]
      unfold relaxed model parabola
      ring)
    have u := mul_nonneg (K l hl 1 (by simp)).2.2.2.1 (mul_nonneg (sub_nonneg.2 p) (sub_nonneg.2 p'))
    --> u : 0 ≤ weight l 1 * ((P - lo l 1 ^ 2) * (hi l 1 ^ 2 - P))
    have v := mul_nonneg (K l hl 2 (by simp)).2.2.2.1 (mul_nonneg (sub_nonneg.2 q) (sub_nonneg.2 q'))
    --> v : 0 ≤ weight l 2 * ((Q - lo l 2 ^ 2) * (hi l 2 ^ 2 - Q))
    have : bound ≤ trial - slack := sub_le_self _ (by positivity)
    unfold relaxed at g
    --> g : 0 ≤ model l P Q - (trial - slack) - weight l 1 * ((P - lo l 1 ^ 2) * (hi l 1 ^ 2 - P)) - weight l 2 * ((Q - lo l 2 ^ 2) * (hi l 2 ^ 2 - Q))
    linarith

/-- The bound for a flat cluster whose longest distance is `q`. -/
lemma quadrilateral (F : Facts) {p q a b c d : ℝ} (f : Flat (p ^ 2) (q ^ 2) (a ^ 2) (b ^ 2) (c ^ 2) (d ^ 2))
    (p0 : 0 ≤ p) (a0 : 0 ≤ a) (b0 : 0 ≤ b) (c0 : 0 ≤ c) (d0 : 0 ≤ d)
    (pq : p ≤ q) (aq : a ≤ q) (bq : b ≤ q) (cq : c ≤ q) (dq : d ≤ q) :
    bound ≤ V p + V q + V a + V b + V c + V d := by
  have ⟨⟨r0, _, _, _, n0, s0⟩, ⟨h1, h2⟩, ⟨e0, e1⟩, C, K, Z, _⟩ := F
  --> r0 : 0 < rho;  left✝² : 0 < side;  left✝¹ : 0 < short;  left✝ : 0 < long;  n0 : 0 < penalty
  --> s0 : 0 ≤ slack;  h1 : 1 ≤ reach;  h2 : trial ≤ 2 * V reach;  e0 : edge 0 ≤ 0
  --> e1 : 2 * reach ≤ edge (strips + 1)
  --> C : ∀ i < strips + 1, ∀ j < strips + 1, edge (j + 1) < edge i ∨ owner i j < boxes ∧ lo (owner i j) 0 ≤ 0 ∧ min reach (edge (j + 1)) ≤ hi (owner i j) 0 ∧ lo (owner i j) 1 ≤ edge i ∧ edge (i + 1) ≤ hi (owner i j) 1 ∧ lo (owner i j) 2 ≤ edge j ∧ edge (j + 1) ≤ hi (owner i j) 2
  --> K : ∀ l < boxes, ∀ k < 3, 0 ≤ lo l k ∧ lo l k ≤ hi l k ∧ 0 < centre l k ∧ 0 ≤ weight l k ∧ ∀ m < 256, 0 ≤ excess (centre l k) (curve l k) (knot (lo l k) (hi l k) m) (knot (lo l k) (hi l k) (m + 1))
  --> Z : ∀ l < boxes, 0 ≤ curve l 0 ∧ shift l ≤ lo l 1 ^ 2 + tilt l ∧ shift l ≤ lo l 2 ^ 2 - tilt l ∧ 0 ≤ force (centre l 0) + curve l 0 * (shift l + (lo l 1 ^ 2 + lo l 2 ^ 2) / 2 - 2 * centre l 0 ^ 2)
  --> right✝ : (∀ l < boxes, if l < central then tilt l = 0 ∧ psd 2 fun i j => curve l 0 / 4 + if i = j then curve l (i + 1) - soft (centre l (i + 1)) else 0 else psd 3 fun i j => 2 * sample l i j - (sample l i i + sample l j j) / 2) ∧ True
  by_contra! n
  --> n : V p + V q + V a + V b + V c + V d < bound  ⊢ False
  have v r : 0 ≤ V r := sq_nonneg _
  have bt : bound ≤ trial - slack := sub_le_self _ (by positivity)
  have R {r} (h : r ≤ q) (k : V r + V q < bound) : r ≤ reach := by
    by_contra! g
    --> g : reach < r  ⊢ False
    linarith [V_right r0 h1 g.le, V_right r0 h1 (g.le.trans h)]
  have ar := R aq (by linarith only [n, v p, v b, v c, v d])
  --> ar : a ≤ reach
  have br := R bq (by linarith only [n, v p, v a, v c, v d])
  --> br : b ≤ reach
  have cr := R cq (by linarith only [n, v p, v a, v b, v d])
  --> cr : c ≤ reach
  have dr := R dq (by linarith only [n, v p, v a, v b, v c])
  --> dr : d ≤ reach
  have S {x y : ℝ} (h : 0 ≤ x) (k : x ≤ y) : x ^ 2 ≤ y ^ 2 := by gcongr
  have qr : q ≤ 2 * reach := le_of_sq_le_sq
    (by linarith only [f.1, S a0 ar, S b0 br, S c0 cr, S d0 dr, sq_nonneg p]) (by linarith only [h1])
  have q0 := p0.trans pq
  --> q0 : 0 ≤ q
  obtain ⟨i, hi, p1, p2⟩ := cover edge (e0.trans p0) strips (pq.trans (qr.trans e1))
  --> i : ℕ;  hi : i < strips + 1;  p1 : edge i ≤ p;  p2 : p ≤ edge (i + 1)
  obtain ⟨j, hj, q1, q2⟩ := cover edge (e0.trans q0) strips (qr.trans e1)
  --> j : ℕ;  hj : j < strips + 1;  q1 : edge j ≤ q;  q2 : q ≤ edge (j + 1)
  obtain h | ⟨hl, s1, s2, p3, p4, q3, q4⟩ := C i hi j hj
  --> h : edge (j + 1) < edge i
  · linarith only [h, p1, q2, pq]
  --> hl : owner i j < boxes;  s1 : lo (owner i j) 0 ≤ 0
  --> s2 : min reach (edge (j + 1)) ≤ Numerics.hi (owner i j) 0;  p3 : lo (owner i j) 1 ≤ edge i
  --> p4 : edge (i + 1) ≤ Numerics.hi (owner i j) 1;  q3 : lo (owner i j) 2 ≤ edge j
  --> q4 : edge (j + 1) ≤ Numerics.hi (owner i j) 2
  generalize owner i j = l at hl s1 s2 p3 p4 q3 q4
  --> l : ℕ;  hl : l < boxes;  s1 : lo l 0 ≤ 0;  s2 : min reach (edge (j + 1)) ≤ Numerics.hi l 0
  --> p3 : lo l 1 ≤ edge i;  p4 : edge (i + 1) ≤ Numerics.hi l 1;  q3 : lo l 2 ≤ edge j
  --> q4 : edge (j + 1) ≤ Numerics.hi l 2
  have K1 := K l hl 1 (by simp)
  --> K1 : 0 ≤ lo l 1 ∧ lo l 1 ≤ Numerics.hi l 1 ∧ 0 < centre l 1 ∧ 0 ≤ weight l 1 ∧ ∀ m < 256, 0 ≤ excess (centre l 1) (curve l 1) (knot (lo l 1) (Numerics.hi l 1) m) (knot (lo l 1) (Numerics.hi l 1) (m + 1))
  have K2 := K l hl 2 (by simp)
  --> K2 : 0 ≤ lo l 2 ∧ lo l 2 ≤ Numerics.hi l 2 ∧ 0 < centre l 2 ∧ 0 ≤ weight l 2 ∧ ∀ m < 256, 0 ≤ excess (centre l 2) (curve l 2) (knot (lo l 2) (Numerics.hi l 2) m) (knot (lo l 2) (Numerics.hi l 2) (m + 1))
  have T {r} (h : 0 ≤ r) (k : r ≤ q) (g : r ≤ reach) :=
    parabola_le r0 (K l hl 0 (by simp)) (s1.trans h) ((le_min g (k.trans q2)).trans s2)
  --> T : ∀ {r : ℝ}, 0 ≤ r → r ≤ q → r ≤ reach → parabola (centre l 0) (curve l 0) (r ^ 2) ≤ V r
  have tp := parabola_le r0 K1 (p3.trans p1) (p2.trans p4)
  --> tp : parabola (centre l 1) (curve l 1) (p ^ 2) ≤ V p
  have tq := parabola_le r0 K2 (q3.trans q1) (q2.trans q4)
  --> tq : parabola (centre l 2) (curve l 2) (q ^ 2) ≤ V q
  have P1 := S K1.1 (p3.trans p1)
  --> P1 : lo l 1 ^ 2 ≤ p ^ 2
  have Q1 := S K2.1 (q3.trans q1)
  --> Q1 : lo l 2 ^ 2 ≤ q ^ 2
  have m := model_ge F hl P1 (S p0 (p2.trans p4)) Q1 (S q0 (q2.trans q4))
  --> m : bound ≤ model l (p ^ 2) (q ^ 2)
  obtain ⟨k0, z1, z2, z3⟩ := Z l hl
  --> k0 : 0 ≤ curve l 0;  z1 : shift l ≤ lo l 1 ^ 2 + tilt l;  z2 : shift l ≤ lo l 2 ^ 2 - tilt l
  --> z3 : 0 ≤ force (centre l 0) + curve l 0 * (shift l + (lo l 1 ^ 2 + lo l 2 ^ 2) / 2 - 2 * centre l 0 ^ 2)
  have g1 := mul_le_mul_of_nonneg_left
    (f.2 (shift l) (tilt l) (by linarith only [z1, P1]) (by linarith only [z2, Q1])) k0
  --> g1 : curve l 0 * (shift l * (a ^ 2 + b ^ 2 + c ^ 2 + d ^ 2 - p ^ 2 - q ^ 2)) ≤ curve l 0 * ((a ^ 2 - (p ^ 2 + q ^ 2) / 4) ^ 2 + (b ^ 2 - (p ^ 2 + q ^ 2) / 4) ^ 2 + (c ^ 2 - (p ^ 2 + q ^ 2) / 4) ^ 2 + (d ^ 2 - (p ^ 2 + q ^ 2) / 4) ^ 2 + tilt l ^ 2)
  grw [P1, Q1] at z3
  --> z3 : 0 ≤ force (centre l 0) + curve l 0 * (shift l + (p ^ 2 + q ^ 2) / 2 - 2 * centre l 0 ^ 2)
  have g2 := mul_nonneg z3 (sub_nonneg.2 f.1)
  --> g2 : 0 ≤ (force (centre l 0) + curve l 0 * (shift l + (p ^ 2 + q ^ 2) / 2 - 2 * centre l 0 ^ 2)) * (a ^ 2 + b ^ 2 + c ^ 2 + d ^ 2 - (p ^ 2 + q ^ 2))
  have ts := add_le_add (add_le_add (T a0 aq ar) (T b0 bq br)) (add_le_add (T c0 cq cr) (T d0 dq dr))
  --> ts : parabola (centre l 0) (curve l 0) (a ^ 2) + parabola (centre l 0) (curve l 0) (b ^ 2) + (parabola (centre l 0) (curve l 0) (c ^ 2) + parabola (centre l 0) (curve l 0) (d ^ 2)) ≤ V a + V b + (V c + V d)
  simp only [model, parabola] at m ts tp tq
  --> tp : V (centre l 1) + force (centre l 1) * (p ^ 2 - centre l 1 ^ 2) + curve l 1 * (p ^ 2 - centre l 1 ^ 2) ^ 2 ≤ V p
  --> tq : V (centre l 2) + force (centre l 2) * (q ^ 2 - centre l 2 ^ 2) + curve l 2 * (q ^ 2 - centre l 2 ^ 2) ^ 2 ≤ V q
  --> m : bound ≤ 4 * (V (centre l 0) + force (centre l 0) * ((p ^ 2 + q ^ 2) / 4 - centre l 0 ^ 2) + curve l 0 * ((p ^ 2 + q ^ 2) / 4 - centre l 0 ^ 2) ^ 2) - curve l 0 * tilt l ^ 2 + (V (centre l 1) + force (centre l 1) * (p ^ 2 - centre l 1 ^ 2) + curve l 1 * (p ^ 2 - centre l 1 ^ 2) ^ 2) + (V (centre l 2) + force (centre l 2) * (q ^ 2 - centre l 2 ^ 2) + curve l 2 * (q ^ 2 - centre l 2 ^ 2) ^ 2)
  linarith only [n, m, ts, tp, tq, g1, g2]

lemma flat_ge (F : Facts) (x : Fin 4 → Space) (h : vol (x 0) (x 1) (x 2) (x 3) = 0) : bound ≤ energy x := by
  have k a b c d (h : vol (x a) (x b) (x c) (x d) = 0) :=
    quadrilateral F (flat h) dist_nonneg dist_nonneg dist_nonneg dist_nonneg dist_nonneg
  --> k : ∀ (a b c d : Fin 4), vol (x a) (x b) (x c) (x d) = 0 → dist (x a) (x b) ≤ dist (x c) (x d) → dist (x a) (x c) ≤ dist (x c) (x d) → dist (x a) (x d) ≤ dist (x c) (x d) → dist (x b) (x c) ≤ dist (x c) (x d) → dist (x b) (x d) ≤ dist (x c) (x d) → bound ≤ V (dist (x a) (x b)) + V (dist (x c) (x d)) + V (dist (x a) (x c)) + V (dist (x a) (x d)) + V (dist (x b) (x c)) + V (dist (x b) (x d))
  unfold vol at h k
  have k1 := k 0 1 2 3 h
  --> k1 : dist (x 0) (x 1) ≤ dist (x 2) (x 3) → dist (x 0) (x 2) ≤ dist (x 2) (x 3) → dist (x 0) (x 3) ≤ dist (x 2) (x 3) → dist (x 1) (x 2) ≤ dist (x 2) (x 3) → dist (x 1) (x 3) ≤ dist (x 2) (x 3) → bound ≤ V (dist (x 0) (x 1)) + V (dist (x 2) (x 3)) + V (dist (x 0) (x 2)) + V (dist (x 0) (x 3)) + V (dist (x 1) (x 2)) + V (dist (x 1) (x 3))
  have k2 := k 0 2 1 3 (by linarith)
  --> k2 : dist (x 0) (x 2) ≤ dist (x 1) (x 3) → dist (x 0) (x 1) ≤ dist (x 1) (x 3) → dist (x 0) (x 3) ≤ dist (x 1) (x 3) → dist (x 2) (x 1) ≤ dist (x 1) (x 3) → dist (x 2) (x 3) ≤ dist (x 1) (x 3) → bound ≤ V (dist (x 0) (x 2)) + V (dist (x 1) (x 3)) + V (dist (x 0) (x 1)) + V (dist (x 0) (x 3)) + V (dist (x 2) (x 1)) + V (dist (x 2) (x 3))
  have k3 := k 0 3 1 2 (by linarith)
  --> k3 : dist (x 0) (x 3) ≤ dist (x 1) (x 2) → dist (x 0) (x 1) ≤ dist (x 1) (x 2) → dist (x 0) (x 2) ≤ dist (x 1) (x 2) → dist (x 3) (x 1) ≤ dist (x 1) (x 2) → dist (x 3) (x 2) ≤ dist (x 1) (x 2) → bound ≤ V (dist (x 0) (x 3)) + V (dist (x 1) (x 2)) + V (dist (x 0) (x 1)) + V (dist (x 0) (x 2)) + V (dist (x 3) (x 1)) + V (dist (x 3) (x 2))
  have k4 := k 1 2 0 3 (by linarith)
  --> k4 : dist (x 1) (x 2) ≤ dist (x 0) (x 3) → dist (x 1) (x 0) ≤ dist (x 0) (x 3) → dist (x 1) (x 3) ≤ dist (x 0) (x 3) → dist (x 2) (x 0) ≤ dist (x 0) (x 3) → dist (x 2) (x 3) ≤ dist (x 0) (x 3) → bound ≤ V (dist (x 1) (x 2)) + V (dist (x 0) (x 3)) + V (dist (x 1) (x 0)) + V (dist (x 1) (x 3)) + V (dist (x 2) (x 0)) + V (dist (x 2) (x 3))
  have k5 := k 1 3 0 2 (by linarith)
  --> k5 : dist (x 1) (x 3) ≤ dist (x 0) (x 2) → dist (x 1) (x 0) ≤ dist (x 0) (x 2) → dist (x 1) (x 2) ≤ dist (x 0) (x 2) → dist (x 3) (x 0) ≤ dist (x 0) (x 2) → dist (x 3) (x 2) ≤ dist (x 0) (x 2) → bound ≤ V (dist (x 1) (x 3)) + V (dist (x 0) (x 2)) + V (dist (x 1) (x 0)) + V (dist (x 1) (x 2)) + V (dist (x 3) (x 0)) + V (dist (x 3) (x 2))
  have k6 := k 2 3 0 1 (by linarith)
  --> k6 : dist (x 2) (x 3) ≤ dist (x 0) (x 1) → dist (x 2) (x 0) ≤ dist (x 0) (x 1) → dist (x 2) (x 1) ≤ dist (x 0) (x 1) → dist (x 3) (x 0) ≤ dist (x 0) (x 1) → dist (x 3) (x 1) ≤ dist (x 0) (x 1) → bound ≤ V (dist (x 2) (x 3)) + V (dist (x 0) (x 1)) + V (dist (x 2) (x 0)) + V (dist (x 2) (x 1)) + V (dist (x 3) (x 0)) + V (dist (x 3) (x 1))
  clear h k F
  rw [energy_eq]
  --> ⊢ bound ≤ V (dist (x 0) (x 1)) + V (dist (x 2) (x 3)) + V (dist (x 0) (x 2)) + V (dist (x 0) (x 3)) + V (dist (x 1) (x 2)) + V (dist (x 1) (x 3))
  grind (splits := 40) only [dist_comm]

/-- Every path to the mirror image passes through a flat cluster. -/
theorem lower (F : Facts) {L} (h : L ≤ bound) : Claim L := by
  intro x c a b
  --> x : ℝ → Fin 4 → Space;  c : Continuous x;  a : x 0 = tetrahedron (1 / √8)
  --> b : x 1 = tetrahedron (-1 / √8)  ⊢ ∃ t ∈ Set.Icc 0 1, L ≤ energy (x t)
  have p : 0 < (1 / √8 : ℝ) ^ 3 := by positivity
  obtain ⟨t, i, z⟩ : (0 : ℝ) ∈ _ := intermediate_value_Icc zero_le_one
    (f := fun t => vol (x t 0) (x t 1) (x t 2) (x t 3)) (by unfold vol; fun_prop) (by
      --> ⊢ 0 ∈ Set.Icc (vol (x 0 0) (x 0 1) (x 0 2) (x 0 3)) (vol (x 1 0) (x 1 1) (x 1 2) (x 1 3))
      rw [neg_div] at b
      --> b : x 1 = tetrahedron (-(1 / √8))
      generalize 1 / √8 = s at *
      --> s : ℝ;  a : x 0 = tetrahedron s;  b : x 1 = tetrahedron (-s);  p : 0 < s ^ 3
      constructor <;> simp [a, b, vol, tetrahedron] <;> linarith)
  --> t : ℝ;  i : t ∈ Set.Icc 0 1;  z : (fun t => vol (x t 0) (x t 1) (x t 2) (x t 3)) t = 0
  exact ⟨t, i, h.trans (flat_ge F _ z)⟩

/-! ## A path whose highest point is the trial rhombus -/

theorem upper (F : Facts) {U} (h : trial < U) : ¬Claim U := by
  obtain ⟨⟨r0, a0, b0, c0, -⟩, -⟩ := F
  --> r0 : 0 < rho;  a0 : 0 < side;  b0 : 0 < short;  c0 : 0 < long
  intro H
  --> H : Claim U  ⊢ False
  let f (r t : ℝ) := √(cos t ^ 2 + sin t ^ 2 * r ^ 2)
  let x (t : ℝ) : Fin 4 → Space := fun i => (√8)⁻¹ • ![
    !₂[cos t, f short t * (cos t + sin t), f short t * (cos t - sin t)],
    !₂[cos t, -f short t * (cos t + sin t), -f short t * (cos t - sin t)],
    !₂[-cos t, f long t * (cos t - sin t), -f long t * (cos t + sin t)],
    !₂[-cos t, -f long t * (cos t - sin t), f long t * (cos t + sin t)]] i
  obtain ⟨t, -, k⟩ := H (fun t => x (π * t))
    (continuous_pi fun i => by fin_cases i <;> simp [x, f] <;> fun_prop)
    (by ext i j; /-> i : Fin 4;  j : Fin 3  ⊢ (x (π * 0) i).ofLp j = (tetrahedron (1 / √8) i).ofLp j -/ fin_cases i <;> fin_cases j <;> simp [x, f, tetrahedron])
    (by ext i j; /-> i : Fin 4;  j : Fin 3  ⊢ (x (π * 1) i).ofLp j = (tetrahedron (-1 / √8) i).ofLp j -/ fin_cases i <;> fin_cases j <;> simp [x, f, tetrahedron, neg_div])
  --> t : ℝ;  k : U ≤ energy (x (π * t))
  generalize π * t = t at k
  --> k : U ≤ energy (x t)
  have s := cos_sq_add_sin_sq t
  --> s : cos t ^ 2 + sin t ^ 2 = 1
  have m r (h : 0 < r) i j (e : dist (x t i) (x t j) ^ 2 = cos t ^ 2 + sin t ^ 2 * r ^ 2) :
      V (dist (x t i) (x t j)) ≤ V r := by
    have := sq_nonneg (cos t)
    --> this : 0 ≤ cos t ^ 2
    have := sq_nonneg (sin t)
    --> this : 0 ≤ sin t ^ 2
    rcases le_total (r ^ 2) 1 with g | g
    --> g : r ^ 2 ≤ 1
    · exact V_left r0 (le_of_sq_le_sq (by nlinarith) zero_le_one) (le_of_sq_le_sq (by nlinarith) dist_nonneg)
    --> g : 1 ≤ r ^ 2
    · exact V_right r0 (le_of_sq_le_sq (by nlinarith) dist_nonneg) (le_of_sq_le_sq (by nlinarith) h.le)
  have y : 4 * side ^ 2 = short ^ 2 + long ^ 2 := by unfold side short long; /-> ⊢ 4 * (seedP * seedP + seedQ * seedQ) ^ 2 = (4 * (seedP * seedQ)) ^ 2 + (2 * (seedP * seedP - seedQ * seedQ)) ^ 2 -/ ring
  have e : 8 * (√8)⁻¹ ^ 2 = 1 := by simp
  have fb : f short t ^ 2 = _ := sq_sqrt (by positivity)
  --> fb : f short t ^ 2 = cos t ^ 2 + sin t ^ 2 * short ^ 2
  have fc : f long t ^ 2 = _ := sq_sqrt (by positivity)
  --> fc : f long t ^ 2 = cos t ^ 2 + sin t ^ 2 * long ^ 2
  grw [energy_eq, m _ b0 0 1, m _ c0 2 3, m _ a0 0 2, m _ a0 0 3, m _ a0 1 2, m _ a0 1 3] at k
  --> k : U ≤ V short + V long + V side + V side + V side + V side
  · unfold trial at h; /-> h : 4 * V side + V short + V long < U -/ linarith
  --> k : U ≤ V short + V long + V side + V side + V side + V (dist (x t 1) (x t 3))
  --> ⊢ dist (x t 1) (x t 3) ^ 2 = cos t ^ 2 + sin t ^ 2 * side ^ 2
  all_goals
    clear k m H h
    simp [dist_sq, x]
    generalize (√8)⁻¹ = w at e ⊢
    grobner

/-! ## Arithmetic beyond the checker's 16384 bits, done by the kernel

Nothing below rounds a long number, because the independent kernel divides in quadratic time.
Quotients are found while compiling, stored as short literals, and checked by multiplying. -/

@[irreducible] def prec : ℕ := 4650830

/-- The number `n`, of about `b` bits, as a sum of shifted short literals. -/
def chunks (n b : ℕ) : Lean.Expr :=
  if b ≤ 1400 then Lean.mkRawNatLit n else
    let h := b / 2
    Lean.mkApp2 (.const ``Nat.add [])
      (Lean.mkApp2 (.const ``Nat.shiftLeft []) (chunks (n >>> h) (b - h)) (Lean.mkRawNatLit h))
      (chunks (n - n >>> h <<< h) h)

/-- Evaluates a natural number and writes it out. The proof assumes nothing about the result. -/
elab "stored% " t:term : term => do
  let e ← Lean.instantiateMVars (← Lean.Elab.Term.withSynthesize
    (Lean.Elab.Term.elabTermEnsuringType t (Lean.mkConst ``Nat)))
  let .lit (.natVal n) ← Lean.ofExceptKernelException (Lean.Kernel.whnf (← Lean.getEnv) {} e)
    | throwError "not a number"
  return chunks n n.log2

/-- `x` lies within `e` of `m`, in units of `2 ^ -s`. -/
structure Ball (x : ℝ) where (m e : ℤ) (s : ℕ) (h : |x * 2 ^ s - m| ≤ e)

def two (k : ℕ) : ℕ := 1 <<< k
@[simp] lemma two_eq (k) : two k = 2 ^ k := Nat.one_shiftLeft k

def Ball.int (m : ℤ) : Ball m := ⟨m, 0, 0, by simp⟩
def Ball.nat (m : ℕ) : Ball m := ⟨m, 0, 0, by simp⟩
def Ball.one : Ball 1 := ⟨1, 0, 0, by simp⟩
def Ball.cast {x y} (u : Ball x) (h : x = y) : Ball y := ⟨u.m, u.e, u.s, h ▸ u.h⟩
def Ball.neg {x} (u : Ball x) : Ball (-x) :=
  ⟨-u.m, u.e, u.s, by rw [← abs_neg]; convert u.h using 2; push_cast; /-> ⊢ -(-x * 2 ^ u.s - -↑u.m) = x * 2 ^ u.s - ↑u.m -/ ring⟩

lemma Ball.scale {x} (u : Ball x) {s} (h : u.s ≤ s) :
    |x * 2 ^ s - u.m * 2 ^ (s - u.s)| ≤ u.e * 2 ^ (s - u.s) := by
  obtain ⟨k, rfl⟩ := Nat.exists_eq_add_of_le h
  --> k : ℕ;  h : u.s ≤ u.s + k
  --> ⊢ |x * 2 ^ (u.s + k) - ↑u.m * 2 ^ (u.s + k - u.s)| ≤ ↑u.e * 2 ^ (u.s + k - u.s)
  simpa [pow_add, ← mul_assoc, ← sub_mul, abs_mul] using u.h

def Ball.add {x y} (u : Ball x) (v : Ball y) : Ball (x + y) :=
  let s := max u.s v.s
  ⟨u.m * two (s - u.s) + v.m * two (s - v.s), u.e * two (s - u.s) + v.e * two (s - v.s), s, by
    --> ⊢ |(x + y) * 2 ^ s - ↑(u.m * ↑(two (s - u.s)) + v.m * ↑(two (s - v.s)))| ≤ ↑(u.e * ↑(two (s - u.s)) + v.e * ↑(two (s - v.s)))
    have a := abs_le.1 (u.scale (s := s) (le_max_left ..))
    --> a : -(↑u.e * 2 ^ (s - u.s)) ≤ x * 2 ^ s - ↑u.m * 2 ^ (s - u.s) ∧ x * 2 ^ s - ↑u.m * 2 ^ (s - u.s) ≤ ↑u.e * 2 ^ (s - u.s)
    have b := abs_le.1 (v.scale (s := s) (le_max_right ..))
    --> b : -(↑v.e * 2 ^ (s - v.s)) ≤ y * 2 ^ s - ↑v.m * 2 ^ (s - v.s) ∧ y * 2 ^ s - ↑v.m * 2 ^ (s - v.s) ≤ ↑v.e * 2 ^ (s - v.s)
    push_cast [two_eq]
    --> ⊢ |(x + y) * 2 ^ s - (↑u.m * 2 ^ (s - u.s) + ↑v.m * 2 ^ (s - v.s))| ≤ ↑u.e * 2 ^ (s - u.s) + ↑v.e * 2 ^ (s - v.s)
    exact abs_le.2 ⟨by linarith, by linarith⟩⟩

def Ball.sub {x y} (u : Ball x) (v : Ball y) : Ball (x - y) := (u.add v.neg).cast (sub_eq_add_neg x y).symm

def Ball.mul {x y} (u : Ball x) (v : Ball y) : Ball (x * y) :=
  ⟨u.m * v.m, u.e * v.e + |u.m| * v.e + u.e * |v.m|, u.s + v.s, by
    --> ⊢ |x * y * 2 ^ (u.s + v.s) - ↑(u.m * v.m)| ≤ ↑(u.e * v.e + |u.m| * v.e + u.e * |v.m|)
    push_cast
    --> ⊢ |x * y * 2 ^ (u.s + v.s) - ↑u.m * ↑v.m| ≤ ↑u.e * ↑v.e + |↑u.m| * ↑v.e + ↑u.e * |↑v.m|
    have := (abs_nonneg _).trans v.h
    --> this : 0 ≤ ↑v.e
    grw [← u.h, ← v.h]
    --> ⊢ … ≤ |x * 2 ^ u.s - ↑u.m| * |y * 2 ^ v.s - ↑v.m| + |↑u.m| * |y * 2 ^ v.s - ↑v.m| + |x * 2 ^ u.s - ↑u.m| * |↑v.m|
    simp only [← abs_mul]
    --> ⊢ … ≤ |(x * 2 ^ u.s - ↑u.m) * (y * 2 ^ v.s - ↑v.m)| + |↑u.m * (y * 2 ^ v.s - ↑v.m)| + |(x * 2 ^ u.s - ↑u.m) * ↑v.m|
    grw [← abs_add_three]
    --> ⊢ … ≤ |… + ↑u.m * (y * 2 ^ v.s - ↑v.m) + (x * 2 ^ u.s - ↑u.m) * ↑v.m|
    apply le_of_eq
    --> ⊢ |x * y * 2 ^ (u.s + v.s) - ↑u.m * ↑v.m| = |(x * 2 ^ u.s - ↑u.m) * (y * 2 ^ v.s - ↑v.m) + ↑u.m * (y * 2 ^ v.s - ↑v.m) + (x * 2 ^ u.s - ↑u.m) * ↑v.m|
    congr 1
    --> ⊢ x * y * 2 ^ (u.s + v.s) - ↑u.m * ↑v.m = (x * 2 ^ u.s - ↑u.m) * (y * 2 ^ v.s - ↑v.m) + ↑u.m * (y * 2 ^ v.s - ↑v.m) + (x * 2 ^ u.s - ↑u.m) * ↑v.m
    ring⟩

def Ball.sq {x} (u : Ball x) : Ball (x ^ 2) := (u.mul u).cast (pow_two x).symm
def Ball.lt {x y} (u : Ball x) (v : Ball y) : Bool := (v.sub u).e < (v.sub u).m

lemma Ball.lt_spec {x y} {u : Ball x} {v : Ball y} (h : u.lt v) : x < y := by
  have h := of_decide_eq_true h
  --> h : (v.sub u).e < (v.sub u).m
  rify at h
  --> h : ↑(v.sub u).e < ↑(v.sub u).m
  exact lt_of_mul_lt_mul_right (a := 2 ^ (v.sub u).s) (by linarith [abs_le.1 (v.sub u).h]) (by positivity)

/-! ### The series of `exp (x / 2 ^ w)` by binary splitting -/

/-- `(k + 1) ⋯ (k + n)`. -/
def rising (n k : ℕ) : ℕ := n.rec (nat_lit 1) fun j q => Nat.mul q (Nat.add k j).succ

/-- The numerator of `n` terms of the series, from the `k`th on. -/
def terms (w x n k : ℕ) : ℕ :=
  n.rec (nat_lit 0) fun j t => Nat.shiftLeft (Nat.mul (Nat.add t (Nat.pow x j)) (Nat.add k j).succ) w

lemma rising_succ (n k) : rising (n + 1) k = rising n k * (k + n + 1) := rfl
lemma terms_succ (w x n k) : terms w x (n + 1) k = (terms w x n k + x ^ n) * (k + n + 1) * 2 ^ w :=
  Nat.shiftLeft_eq ..

lemma rising_add (i j k) : rising (i + j) k = rising i k * rising j (k + i) := by
  induction j with
  --> ⊢ rising (i + 0) k = rising i k * rising 0 (k + i)
  | zero => exact (mul_one _).symm
  --> h : rising (i + j) k = rising i k * rising j (k + i)
  --> ⊢ rising (i + (j + 1)) k = rising i k * rising (j + 1) (k + i)
  | succ j h => rw [← add_assoc, rising_succ, rising_succ, h]; /-> ⊢ rising i k * rising j (k + i) * (k + (i + j) + 1) = rising i k * (rising j (k + i) * (k + i + j + 1)) -/ ring

lemma terms_add (w x i j k) :
    terms w x (i + j) k = terms w x i k * rising j (k + i) * 2 ^ (w * j) + x ^ i * terms w x j (k + i) := by
  induction j with
  --> ⊢ terms w x (i + 0) k = terms w x i k * rising 0 (k + i) * 2 ^ (w * 0) + x ^ i * terms w x 0 (k + i)
  | zero => simp [terms, rising]
  --> h : terms w x (i + j) k = terms w x i k * rising j (k + i) * 2 ^ (w * j) + x ^ i * terms w x j (k + i)
  --> ⊢ terms w x (i + (j + 1)) k = terms w x i k * rising (j + 1) (k + i) * 2 ^ (w * (j + 1)) + x ^ i * terms w x (j + 1) (k + i)
  | succ j h => rw [← add_assoc, terms_succ, terms_succ, rising_succ, h]; /-> ⊢ (terms w x i k * rising j (k + i) * 2 ^ (w * j) + x ^ i * terms w x j (k + i) + x ^ (i + j)) * (k + (i + j) + 1) * 2 ^ w = terms w x i k * (rising j (k + i) * (k + i + j + 1)) * 2 ^ (w * (j + 1)) + x ^ i * ((terms w x j (k + i) + x ^ j) * (k + i + j + 1) * 2 ^ w) -/ ring

def risingFast (b d : ℕ) : ℕ → ℕ :=
  d.rec (rising b) fun d f k => Nat.mul (f k) (f (Nat.add k (Nat.shiftLeft b d)))

def termsFast (w x b d : ℕ) : ℕ → ℕ :=
  d.rec (terms w x b) fun d f k =>
    Nat.add (Nat.shiftLeft (Nat.mul (f k) (risingFast b d (Nat.add k (Nat.shiftLeft b d))))
      (Nat.mul w (Nat.shiftLeft b d))) (Nat.mul (Nat.pow x (Nat.shiftLeft b d)) (f (Nat.add k (Nat.shiftLeft b d))))

lemma double (b d : ℕ) : b <<< (d + 1) = b <<< d + b <<< d := by rw [Nat.shiftLeft_succ, two_mul]

lemma risingFast_eq (b d k) : risingFast b d k = rising (b <<< d) k := by
  induction d generalizing k with
  --> ⊢ risingFast b 0 k = rising (b <<< 0) k
  | zero => rfl
  --> h : ∀ (k : ℕ), risingFast b d k = rising (b <<< d) k
  --> ⊢ risingFast b (d + 1) k = rising (b <<< (d + 1)) k
  | succ d h => rw [double, rising_add, ← h, ← h]; /-> ⊢ risingFast b (d + 1) k = risingFast b d k * risingFast b d (k + b <<< d) -/ rfl

lemma termsFast_eq (w x b d k) : termsFast w x b d k = terms w x (b <<< d) k := by
  induction d generalizing k with
  --> ⊢ termsFast w x b 0 k = terms w x (b <<< 0) k
  | zero => rfl
  --> h : ∀ (k : ℕ), termsFast w x b d k = terms w x (b <<< d) k
  --> ⊢ termsFast w x b (d + 1) k = terms w x (b <<< (d + 1)) k
  | succ d h => rw [double, terms_add, ← h, ← h, ← risingFast_eq, ← Nat.shiftLeft_eq]; /-> ⊢ termsFast w x b (d + 1) k = (termsFast w x b d k * risingFast b d (k + b <<< d)) <<< (w * b <<< d) + x ^ (b <<< d) * termsFast w x b d (k + b <<< d) -/ rfl

lemma rising_zero (n) : rising n 0 = n.factorial := by
  induction n with
  --> ⊢ rising 0 0 = Nat.factorial 0
  | zero => rfl
  --> h : rising n 0 = n.factorial  ⊢ rising (n + 1) 0 = (n + 1).factorial
  | succ n h => rw [rising_succ, h, Nat.factorial_succ]; /-> ⊢ n.factorial * (0 + n + 1) = (n + 1) * n.factorial -/ ring

lemma terms_zero (w x n : ℕ) : (terms w x n 0 : ℝ) =
    (∑ m ∈ .range n, (x / 2 ^ w : ℝ) ^ m / m.factorial) * (n.factorial * (2 ^ w) ^ n) := by
  induction n with
  --> ⊢ ↑(terms w x 0 0) = (∑ m ∈ Finset.range 0, (↑x / 2 ^ w) ^ m / ↑m.factorial) * (↑(Nat.factorial 0) * (2 ^ w) ^ 0)
  | zero => simp [terms]
  | succ n h =>
    --> h : ↑(terms w x n 0) = (∑ m ∈ Finset.range n, (↑x / 2 ^ w) ^ m / ↑m.factorial) * (↑n.factorial * (2 ^ w) ^ n)
    --> ⊢ ↑(terms w x (n + 1) 0) = (∑ m ∈ Finset.range (n + 1), (↑x / 2 ^ w) ^ m / ↑m.factorial) * (↑(n + 1).factorial * (2 ^ w) ^ (n + 1))
    push_cast [terms_succ, h, Finset.sum_range_succ, Nat.factorial_succ, div_pow]
    --> ⊢ ((∑ x_1 ∈ Finset.range n, ↑x ^ x_1 / (2 ^ w) ^ x_1 / ↑x_1.factorial) * (↑n.factorial * (2 ^ w) ^ n) + ↑x ^ n) * (0 + ↑n + 1) * 2 ^ w = (∑ x_1 ∈ Finset.range n, ↑x ^ x_1 / (2 ^ w) ^ x_1 / ↑x_1.factorial + ↑x ^ n / (2 ^ w) ^ n / ↑n.factorial) * ((↑n + 1) * ↑n.factorial * (2 ^ w) ^ (n + 1))
    field_simp
    --> ⊢ 2 ^ w * (2 ^ w) ^ n * ((∑ x_1 ∈ Finset.range n, ↑x ^ x_1 / ((2 ^ w) ^ x_1 * ↑x_1.factorial)) * ↑n.factorial * (2 ^ w) ^ n + ↑x ^ n) * (0 + ↑n + 1) = ((∑ x_1 ∈ Finset.range n, ↑x ^ x_1 / ((2 ^ w) ^ x_1 * ↑x_1.factorial)) * ↑n.factorial * (2 ^ w) ^ n + ↑x ^ n) * (↑n + 1) * (2 ^ w) ^ (n + 1)
    ring

/-- `a` and `b` agree to `prec` bits. -/
lemma log_close {a b : ℝ} (p : 0 < a) (h : a ≤ b) (k : (b - a) * 2 ^ prec ≤ a) :
    |log b - log a| ≤ 1 / 2 ^ prec := by
  have q := p.trans_le h
  --> q : 0 < b
  rw [abs_of_nonneg (sub_nonneg.2 (log_le_log p h)), ← log_div q.ne' p.ne']
  --> ⊢ log (b / a) ≤ 1 / 2 ^ prec
  refine (log_le_sub_one_of_pos (div_pos q p)).trans ?_
  --> ⊢ b / a - 1 ≤ 1 / 2 ^ prec
  rwa [div_sub_one p.ne', div_le_div_iff₀ p (by positivity), one_mul]

lemma taylor {w x n c T D : ℕ} (hT : T = terms w x n 0) (hD : D = rising n 0 <<< (w * n))
    (a : 2 * x ≤ n <<< w) (b : x ≤ two c) (r : two (c * n + prec + 1) ≤ T) :
    0 < T ∧ 0 < D ∧ |x / 2 ^ w + log D - log T| ≤ 1 / 2 ^ prec := by
  simp only [two_eq, Nat.shiftLeft_eq, rising_zero] at *
  --> hD : D = n.factorial * 2 ^ (w * n);  a : 2 * x ≤ n * 2 ^ w;  b : x ≤ 2 ^ c
  --> r : 2 ^ (c * n + prec + 1) ≤ T
  have T0 : 0 < T := (Nat.two_pow_pos _).trans_le r
  have D0 : 0 < D := by rw [hD]; /-> ⊢ 0 < n.factorial * 2 ^ (w * n) -/ positivity
  refine ⟨T0, D0, ?_⟩
  --> ⊢ |↑x / 2 ^ w + log ↑D - log ↑T| ≤ 1 / 2 ^ prec
  rify at hT hD a b r T0 D0
  --> hT : ↑T = ↑(terms w x n 0);  hD : ↑D = ↑n.factorial * 2 ^ (w * n);  a : 2 * ↑x ≤ ↑n * 2 ^ w
  --> b : ↑x ≤ 2 ^ c;  r : 2 ^ (c * n + prec + 1) ≤ ↑T;  T0 : 0 < ↑T;  D0 : 0 < ↑D
  rw [pow_mul] at hD
  --> hD : ↑D = ↑n.factorial * (2 ^ w) ^ n
  rw [terms_zero, ← hD] at hT
  --> hT : ↑T = (∑ m ∈ Finset.range n, (↑x / 2 ^ w) ^ m / ↑m.factorial) * ↑D
  have z0 : (0 : ℝ) ≤ x / 2 ^ w := by positivity
  have e (z : ℝ) (h : |z| / n.succ ≤ 1 / 2) :
      |exp z - ∑ m ∈ .range n, z ^ m / m.factorial| ≤ |z| ^ n / n.factorial * 2 := by
    have := Complex.exp_bound' (x := z) (n := n) (by simpa using h)
    --> this : ‖Complex.exp ↑z - ∑ m ∈ Finset.range n, ↑z ^ m / ↑m.factorial‖ ≤ ‖↑z‖ ^ n / ↑n.factorial * 2
    exact_mod_cast this
  have e := e (x / 2 ^ w) (by
    --> ⊢ |↑x / 2 ^ w| / ↑n.succ ≤ 1 / 2
    rw [abs_of_nonneg z0]; push_cast; field_simp; /-> ⊢ ↑x * 2 ≤ 2 ^ w * (↑n + 1) -/ linarith [pow_pos (two_pos (α := ℝ)) w])
  --> e : |rexp (↑x / 2 ^ w) - ∑ m ∈ Finset.range n, (↑x / 2 ^ w) ^ m / ↑m.factorial| ≤ |↑x / 2 ^ w| ^ n / ↑n.factorial * 2
  rw [abs_of_nonneg z0] at e
  --> e : … ≤ (↑x / 2 ^ w) ^ n / ↑n.factorial * 2
  have := log_close (b := exp (x / 2 ^ w) * D) T0 (by rw [hT]; gcongr; exact sum_le_exp_of_nonneg z0 _) (by
    --> ⊢ (rexp (↑x / 2 ^ w) * ↑D - ↑T) * 2 ^ prec ≤ ↑T
    refine le_trans ?_ r
    --> ⊢ (rexp (↑x / 2 ^ w) * ↑D - ↑T) * 2 ^ prec ≤ 2 ^ (c * n + prec + 1)
    rw [hT, ← sub_mul]
    --> ⊢ (rexp (↑x / 2 ^ w) - ∑ m ∈ Finset.range n, (↑x / 2 ^ w) ^ m / ↑m.factorial) * ↑D * 2 ^ prec ≤ 2 ^ (c * n + prec + 1)
    grw [le_of_abs_le e, b]
    --> ⊢ (2 ^ c / 2 ^ w) ^ n / ↑n.factorial * 2 * ↑D * 2 ^ prec ≤ 2 ^ (c * n + prec + 1)
    apply le_of_eq
    --> ⊢ (2 ^ c / 2 ^ w) ^ n / ↑n.factorial * 2 * ↑D * 2 ^ prec = 2 ^ (c * n + prec + 1)
    rw [hD, div_pow]
    --> ⊢ (2 ^ c) ^ n / (2 ^ w) ^ n / ↑n.factorial * 2 * (↑n.factorial * (2 ^ w) ^ n) * 2 ^ prec = 2 ^ (c * n + prec + 1)
    field_simp
    --> ⊢ (2 ^ c) ^ n * 2 * 2 ^ prec = 2 ^ (c * n + prec + 1)
    ring)
  --> this : |log (rexp (↑x / 2 ^ w) * ↑D) - log ↑T| ≤ 1 / 2 ^ prec
  rwa [log_mul (exp_ne_zero _) D0.ne', log_exp] at this

/-! ### The bit-burst method: each step moves a longer run of bits of `X` into the exponent -/

def signOf (neg : Bool) : ℤ := bif neg then -1 else 1

/-- `m / 2 ^ (prec + 100)` is `exp (±(X - R) / 2 ^ prec)`, up to `k` small relative errors. -/
def Partial (neg : Bool) (X R m k : ℕ) : Prop :=
  0 < m ∧ |log m - log (two (prec + 100)) - signOf neg * ((X - R : ℝ) / 2 ^ prec)| ≤ k / 2 ^ prec

lemma Partial.start (neg X) : Partial neg X X (two (prec + 100)) 0 := by
  simp [Partial]

def rest (X w : ℕ) : ℕ := X &&& (two (prec - w) - 1)
def numer (R w b d : ℕ) : ℕ := termsFast w (R >>> (prec - w)) b d 0
def denom (w b d : ℕ) : ℕ := risingFast b d 0 <<< (w * b <<< d)
def next (neg : Bool) (R m w b d : ℕ) : ℕ :=
  bif neg then m * denom w b d / numer R w b d else m * numer R w b d / denom w b d

def quotient (a b q : ℕ) : Bool := q * b ≤ a ∧ (a - q * b) <<< prec < q * b

lemma quotient_spec {m a b q : ℕ} (h : quotient (m * a) b q) (m0 : 0 < m) (a0 : 0 < a) (b0 : 0 < b) :
    0 < q ∧ |log m + log a - (log q + log b)| ≤ 1 / 2 ^ prec := by
  obtain ⟨h, k⟩ := of_decide_eq_true h
  --> h : q * b ≤ m * a;  k : (m * a - q * b) <<< prec < q * b
  have q0 : 0 < q := Nat.pos_of_mul_pos_right (Nat.zero_lt_of_lt k)
  rw [Nat.shiftLeft_eq] at k
  --> k : (m * a - q * b) * 2 ^ prec < q * b
  rw [← log_mul (by positivity) (by positivity), ← log_mul (by positivity) (by positivity)]
  --> ⊢ 0 < q ∧ |log (↑m * ↑a) - log (↑q * ↑b)| ≤ 1 / 2 ^ prec
  exact ⟨q0, log_close (by positivity) (by exact_mod_cast h) (by rify [h] at k; /-> k : (↑m * ↑a - ↑q * ↑b) * 2 ^ prec < ↑q * ↑b  ⊢ (↑m * ↑a - ↑q * ↑b) * 2 ^ prec ≤ ↑q * ↑b -/ exact k.le)⟩

def stepCheck (neg : Bool) (R m R' m' w c b d : ℕ) : Bool :=
  let x := R >>> (prec - w)
  w ≤ prec ∧ R = x <<< (prec - w) + R' ∧ 2 * x ≤ b <<< d <<< w ∧ x ≤ two c ∧
    two (c * b <<< d + prec + 1) ≤ numer R w b d ∧
    bif neg then quotient (m * denom w b d) (numer R w b d) m' else quotient (m * numer R w b d) (denom w b d) m'

lemma Partial.step {neg X R m k} (H : Partial neg X R m k) (R' m' w c b d)
    (h : stepCheck neg R m R' m' w c b d) : Partial neg X R' m' (k + 2) := by
  obtain ⟨hw, hR, a1, a2, a3, q⟩ := of_decide_eq_true h
  --> hw : w ≤ prec;  hR : R = R >>> (prec - w) <<< (prec - w) + R'
  --> a1 : 2 * R >>> (prec - w) ≤ b <<< d <<< w;  a2 : R >>> (prec - w) ≤ two c
  --> a3 : two (c * b <<< d + prec + 1) ≤ numer R w b d
  --> q : (bif neg then quotient (m * denom w b d) (numer R w b d) m' else quotient (m * numer R w b d) (denom w b d) m') = true
  obtain ⟨T0, D0, t⟩ := taylor (T := numer R w b d) (D := denom w b d) (termsFast_eq ..)
    (by rw [denom, risingFast_eq]) a1 a2 a3
  --> T0 : 0 < numer R w b d;  D0 : 0 < denom w b d
  --> t : |↑(R >>> (prec - w)) / 2 ^ w + log ↑(denom w b d) - log ↑(numer R w b d)| ≤ 1 / 2 ^ prec
  generalize R >>> (prec - w) = x at hR t
  --> x : ℕ;  hR : R = x <<< (prec - w) + R'
  --> t : |↑x / 2 ^ w + log ↑(denom w b d) - log ↑(numer R w b d)| ≤ 1 / 2 ^ prec
  have e : (x / 2 ^ w : ℝ) = (R - R') / 2 ^ prec := by
    rw [hR]
    --> ⊢ ↑x / 2 ^ w = (↑(x <<< (prec - w) + R') - ↑R') / 2 ^ prec
    push_cast [Nat.shiftLeft_eq, pow_sub₀ (2 : ℝ) two_ne_zero hw]
    --> ⊢ ↑x / 2 ^ w = (↑x * (2 ^ prec * (2 ^ w)⁻¹) + ↑R' - ↑R') / 2 ^ prec
    field_simp
    --> ⊢ ↑x * 2 ^ prec = ↑x * 2 ^ prec + 2 ^ w * ↑R' - 2 ^ w * ↑R'
    ring
  rw [e] at t
  --> t : |(↑R - ↑R') / 2 ^ prec + log ↑(denom w b d) - log ↑(numer R w b d)| ≤ 1 / 2 ^ prec
  have g := H.2
  --> g : |log ↑m - log ↑(two (prec + 100)) - ↑(signOf neg) * ((↑X - ↑R) / 2 ^ prec)| ≤ ↑k / 2 ^ prec
  cases neg
  --> H : Partial false X R m k;  h : stepCheck false R m R' m' w c b d = true
  --> q : (bif false then … else …) = true
  --> g : |log ↑m - log ↑(two (prec + 100)) - ↑(signOf false) * ((↑X - ↑R) / 2 ^ prec)| ≤ ↑k / 2 ^ prec
  --> ⊢ Partial false X R' m' (k + 2)
  on_goal 1 => obtain ⟨q0, q⟩ := quotient_spec q H.1 T0 D0
  on_goal 2 => obtain ⟨q0, q⟩ := quotient_spec q H.1 D0 T0
  --> q0 : 0 < m';  q : |log ↑m + log ↑(numer R w b d) - (log ↑m' + log ↑(denom w b d))| ≤ 1 / 2 ^ prec
  all_goals
    refine ⟨q0, ?_⟩
    push_cast [signOf, cond_true, cond_false, abs_le, div_eq_mul_inv] at g t q ⊢
    constructor <;> linarith only [g, t, q]

/-- The integer `X` for which `rho * (1 - r)` is about `±X / 2 ^ prec`. -/
def exponent {r} (u : Ball r) : ℕ := (6 * (two u.s - u.m).natAbs) <<< (prec - u.s) / 1

def finishCheck {r} (u : Ball r) (neg : Bool) (X R m k : ℕ) : Bool :=
  let v := ((Ball.nat (6 * two prec)).mul (Ball.one.sub u)).sub (.int (1 * (signOf neg * X)))
  R = 0 ∧ k + 1 ≤ two prec ∧ m ≤ two (prec + 110) ∧ (Ball.nat 1).neg.lt v ∧ v.lt (.nat 1)

def Partial.finish {neg X R m k r} (H : Partial neg X R m k) (u : Ball r) (h : finishCheck u neg X R m k) :
    Ball (Y r) := ⟨m, (k + 1) * 2 ^ 111, prec + 100, by
  --> ⊢ |Y r * 2 ^ (prec + 100) - ↑↑m| ≤ ↑((↑k + 1) * 2 ^ 111)
  obtain ⟨rfl, hk, hm, a, b⟩ := of_decide_eq_true h
  --> H : Partial neg X 0 m k;  h : finishCheck u neg X 0 m k = true;  hk : k + 1 ≤ two prec
  --> hm : m ≤ two (prec + 110)
  --> a : (Ball.nat 1).neg.lt (((Ball.nat (6 * two prec)).mul (Ball.one.sub u)).sub (Ball.int (1 * (signOf neg * ↑X)))) = true
  --> b : (((Ball.nat (6 * two prec)).mul (Ball.one.sub u)).sub (Ball.int (1 * (signOf neg * ↑X)))).lt (Ball.nat 1) = true
  obtain ⟨m0, H⟩ := H
  --> m0 : 0 < m
  --> H : |log ↑m - log ↑(two (prec + 100)) - ↑(signOf neg) * ((↑X - ↑0) / 2 ^ prec)| ≤ ↑k / 2 ^ prec
  have a := Ball.lt_spec a
  --> a : -↑1 < ↑(6 * two prec) * (1 - r) - ↑(1 * (signOf neg * ↑X))
  have b := Ball.lt_spec b
  --> b : ↑(6 * two prec) * (1 - r) - ↑(1 * (signOf neg * ↑X)) < ↑1
  have p : (0 : ℝ) < 2 ^ prec := by positivity
  rify at hk hm m0
  --> hk : ↑k + 1 ≤ ↑(two prec);  hm : ↑m ≤ ↑(two (prec + 110));  m0 : 0 < ↑m
  push_cast [two_eq, pow_add (2 : ℝ) prec] at a b H hk hm ⊢
  --> a : -1 < 6 * 2 ^ prec * (1 - r) - 1 * (↑(signOf neg) * ↑X)
  --> b : 6 * 2 ^ prec * (1 - r) - 1 * (↑(signOf neg) * ↑X) < 1
  --> H : |log ↑m - log (2 ^ prec * 2 ^ 100) - ↑(signOf neg) * ((↑X - 0) / 2 ^ prec)| ≤ ↑k / 2 ^ prec
  --> hk : ↑k + 1 ≤ 2 ^ prec;  hm : ↑m ≤ 2 ^ prec * 2 ^ 110
  --> ⊢ |Y r * (2 ^ prec * 2 ^ 100) - ↑m| ≤ (↑k + 1) * 2596148429267413814265248164610048
  generalize (2 : ℝ) ^ prec = N at *
  --> N : ℝ;  p : 0 < N;  a : -1 < 6 * N * (1 - r) - 1 * (↑(signOf neg) * ↑X)
  --> b : 6 * N * (1 - r) - 1 * (↑(signOf neg) * ↑X) < 1
  --> H : |log ↑m - log (N * 2 ^ 100) - ↑(signOf neg) * ((↑X - 0) / N)| ≤ ↑k / N;  hk : ↑k + 1 ≤ N
  --> hm : ↑m ≤ N * 2 ^ 110  ⊢ |Y r * (N * 2 ^ 100) - ↑m| ≤ (↑k + 1) * 2596148429267413814265248164610048
  have x : |rho * (1 - r) - signOf neg * ((X - 0 : ℝ) / N)| ≤ 1 / N := by
    rw [mul_div_assoc', sub_div' p.ne', abs_div, abs_of_pos p, rho]
    --> ⊢ |6 / 1 * (1 - r) * N - ↑(signOf neg) * (↑X - 0)| / N ≤ 1 / N
    gcongr
    --> ⊢ |6 / 1 * (1 - r) * N - ↑(signOf neg) * (↑X - 0)| ≤ 1
    exact abs_le.2 ⟨by linarith, by linarith⟩
  have d : |rho * (1 - r) + log (N * 2 ^ 100) - log m| ≤ (k + 1) / N := by
    rw [add_div]
    --> ⊢ |rho * (1 - r) + log (N * 2 ^ 100) - log ↑m| ≤ ↑k / N + 1 / N
    rw [abs_le] at *
    --> H : -(↑k / N) ≤ … ∧ log ↑m - log (N * 2 ^ 100) - ↑(signOf neg) * ((↑X - 0) / N) ≤ ↑k / N
    --> x : -(1 / N) ≤ … ∧ rho * (1 - r) - ↑(signOf neg) * ((↑X - 0) / N) ≤ 1 / N
    --> ⊢ -(↑k / N + 1 / N) ≤ … ∧ rho * (1 - r) + log (N * 2 ^ 100) - log ↑m ≤ ↑k / N + 1 / N
    norm_num1 at H ⊢
    --> H : -(↑k / N) ≤ log ↑m - log (N * 1267650600228229401496703205376) - ↑(signOf neg) * ((↑X - 0) / N) ∧ log ↑m - log (N * 1267650600228229401496703205376) - ↑(signOf neg) * ((↑X - 0) / N) ≤ ↑k / N
    --> ⊢ -(↑k / N + 1 / N) ≤ rho * (1 - r) + log (N * 1267650600228229401496703205376) - log ↑m ∧ rho * (1 - r) + log (N * 1267650600228229401496703205376) - log ↑m ≤ ↑k / N + 1 / N
    constructor <;> linarith only [x, H]
  have e := abs_exp_sub_one_le (d.trans ((div_le_one p).2 hk))
  --> e : |rexp (rho * (1 - r) + log (N * 2 ^ 100) - log ↑m) - 1| ≤ 2 * |rho * (1 - r) + log (N * 2 ^ 100) - log ↑m|
  grw [d] at e
  --> e : |rexp (rho * (1 - r) + log (N * 2 ^ 100) - log ↑m) - 1| ≤ 2 * ((↑k + 1) / N)
  rw [exp_sub, exp_add, exp_log m0, exp_log (by positivity), div_sub_one m0.ne', abs_div, abs_of_pos m0,
    div_le_iff₀ m0] at e
  --> e : |rexp (rho * (1 - r)) * (N * 2 ^ 100) - ↑m| ≤ 2 * ((↑k + 1) / N) * ↑m
  norm_num1 at e hm ⊢
  --> e : |rexp (rho * (1 - r)) * (N * 1267650600228229401496703205376) - ↑m| ≤ 2 * ((↑k + 1) / N) * ↑m
  --> hm : ↑m ≤ N * 1298074214633706907132624082305024
  --> ⊢ |Y r * (N * 1267650600228229401496703205376) - ↑m| ≤ (↑k + 1) * 2596148429267413814265248164610048
  refine e.trans ?_
  --> ⊢ 2 * ((↑k + 1) / N) * ↑m ≤ (↑k + 1) * 2596148429267413814265248164610048
  grw [hm]
  --> ⊢ 2 * ((↑k + 1) / N) * (N * 1298074214633706907132624082305024) ≤ (↑k + 1) * 2596148429267413814265248164610048
  field_simp
  --> ⊢ 2 * 1298074214633706907132624082305024 ≤ 2596148429267413814265248164610048
  norm_num⟩

/-! ### The trial rhombus, and the two bounds -/

structure Whole (x : ℝ) where (n : ℕ) (h : x = n)
def Whole.glue {x y} (u : Whole x) (s) (v : Whole y) : Whole (glue x s y) :=
  ⟨u.n * 2 ^ s + v.n, by simp [Numerics.glue, ← u.h, ← v.h]⟩
def wholeP : Whole digitsP := by
  delta digitsP
  repeat first | with_reducible apply Whole.glue | exact ⟨_, Nat.cast_ofNat.symm⟩
def wholeQ : Whole digitsQ := by
  delta digitsQ
  repeat first | with_reducible apply Whole.glue | exact ⟨_, Nat.cast_ofNat.symm⟩
def Whole.ball {x} (u : Whole x) (s : ℕ) : Ball (x / 2 ^ s) := ⟨u.n, 0, s, by simp [← u.h]⟩

def ballP : Ball seedP := wholeP.ball seedBits
def ballQ : Ball seedQ := wholeQ.ball seedBits
def ballSide : Ball side := (ballP.mul ballP).add (ballQ.mul ballQ)
def ballShort : Ball short := (Ball.nat 4).mul (ballP.mul ballQ)
def ballLong : Ball long := (Ball.nat 2).mul ((ballP.mul ballP).sub (ballQ.mul ballQ))

def finalCheck (a : Ball (Y side)) (b : Ball (Y short)) (c : Ball (Y long)) (L U k : ℕ) : Bool :=
  let t := (((Ball.nat 4).mul (a.sub .one).sq).add (b.sub .one).sq).add (c.sub .one).sq
  let r {x} (u : Ball x) (y : Ball (Y x)) :=
    (((a.mul (Ball.one.sub a)).mul u).add ((y.mul (Ball.one.sub y)).mul ballSide)).sq
  let s := t.sub ((Ball.nat 37).mul ((r ballShort b).add (r ballLong c)))
  (Ball.nat L).lt (s.mul (.nat (10 ^ k))) ∧ (t.mul (.nat (10 ^ k))).lt (.nat U)

theorem both (a b c) {L U k : ℕ} (h : finalCheck a b c L U k) (F : Facts) :
    Claim (OfScientific.ofScientific L true k) ∧ ¬Claim (OfScientific.ofScientific U true k) := by
  obtain ⟨l, u⟩ := of_decide_eq_true h
  --> l : (Ball.nat L).lt ((((((Ball.nat 4).mul (a.sub Ball.one).sq).add (b.sub Ball.one).sq).add (c.sub Ball.one).sq).sub ((Ball.nat 37).mul (((fun {x} u y => (((a.mul (Ball.one.sub a)).mul u).add ((y.mul (Ball.one.sub y)).mul ballSide)).sq) ballShort b).add ((fun {x} u y => (((a.mul (Ball.one.sub a)).mul u).add ((y.mul (Ball.one.sub y)).mul ballSide)).sq) ballLong c)))).mul (Ball.nat (10 ^ k))) = true
  --> u : (((((Ball.nat 4).mul (a.sub Ball.one).sq).add (b.sub Ball.one).sq).add (c.sub Ball.one).sq).mul (Ball.nat (10 ^ k))).lt (Ball.nat U) = true
  have l := Ball.lt_spec l
  --> l : ↑L < (↑4 * (Y side - 1) ^ 2 + (Y short - 1) ^ 2 + (Y long - 1) ^ 2 - ↑37 * ((Y side * (1 - Y side) * short + Y short * (1 - Y short) * side) ^ 2 + (Y side * (1 - Y side) * long + Y long * (1 - Y long) * side) ^ 2)) * ↑(10 ^ k)
  have u := Ball.lt_spec u
  --> u : (↑4 * (Y side - 1) ^ 2 + (Y short - 1) ^ 2 + (Y long - 1) ^ 2) * ↑(10 ^ k) < ↑U
  have e (m : ℕ) : (OfScientific.ofScientific m true k : ℝ) = m / (10 ^ k : ℕ) := by
    clear * -; push_cast; /-> ⊢ OfScientific.ofScientific m true k = ↑m / 10 ^ k -/ grind
  rw [e, e]
  --> ⊢ Claim (↑L / ↑(10 ^ k)) ∧ ¬Claim (↑U / ↑(10 ^ k))
  refine ⟨lower F ?_, upper F ((lt_div_iff₀ (by positivity)).2 u)⟩
  --> ⊢ ↑L / ↑(10 ^ k) ≤ bound
  rw [bound, slack, sub_zero]
  --> ⊢ ↑L / ↑(10 ^ k) ≤ trial - penalty * (Numerics.residual short ^ 2 + Numerics.residual long ^ 2)
  exact (div_le_iff₀ (by positivity)).2 l.le

/-! ### The three exponentials -/

def xSide : ℕ := stored% exponent ballSide
def ySide1 : ℕ := stored% next false xSide (two (prec + 100)) 16 13 14
lemma stepSide1 : Partial false xSide (rest xSide 16) ySide1 2 :=
  (Partial.start false xSide).step _ _ 16 9 13 14 (by decide +kernel)
def ySide2 : ℕ := stored% next false (rest xSide 16) ySide1 69 9 14
lemma stepSide2 : Partial false xSide (rest xSide 69) ySide2 4 :=
  stepSide1.step _ _ 69 51 9 14 (by decide +kernel)

-- Left out here: 20 repetitive declarations (ySide3, stepSide3, ySide4, …, stepSide12).
def expSide : Ball (Y side) := stepSide12.finish ballSide (by decide +kernel)

def xShort : ℕ := stored% exponent ballShort
def yShort1 : ℕ := stored% next true xShort (two (prec + 100)) 16 13 14
lemma stepShort1 : Partial true xShort (rest xShort 16) yShort1 2 :=
  (Partial.start true xShort).step _ _ 16 9 13 14 (by decide +kernel)

-- Left out here: 22 repetitive declarations (yShort2, stepShort2, yShort3, …, stepShort12).
def expShort : Ball (Y short) := stepShort12.finish ballShort (by decide +kernel)

def xLong : ℕ := stored% exponent ballLong
def yLong1 : ℕ := stored% next true xLong (two (prec + 100)) 16 11 15
lemma stepLong1 : Partial true xLong (rest xLong 16) yLong1 2 :=
  (Partial.start true xLong).step _ _ 16 19 11 15 (by decide +kernel)

-- Left out here: 22 repetitive declarations (yLong2, stepLong2, yLong3, …, stepLong12).
def expLong : Ball (Y long) := stepLong12.finish ballLong (by decide +kernel)


theorem main : Facts → Claim (0.975155487885474049872345…(1400000 characters)) ∧ ¬Claim (0.975155487885474049872345…(1400000 characters)) :=
  both expSide expShort expLong (by decide +kernel)
```
